# PO: electron repulsion: bounds proved in Lean

## Problem

I want rigorous lower and upper bounds on the electrons' repulsion energy in the ground state of PO with its nuclei 2.838 bohr apart. That is the mean of 1/rᵢⱼ summed over the pairs of electrons, in hartree. The Hamiltonian is the nonrelativistic Coulomb one, with fixed point nuclei, whose positions the Lean file below gives in bohr. If the lowest level is degenerate, I want the least value over its real wave functions.

## Result

The exact value is between 0 and 330.617923.

## The claim in Lean 4

```lean
import Mathlib

open MeasureTheory

abbrev Space := EuclideanSpace ℝ (Fin 3)

/-- `N` quantum particles: their masses, their potential energy, and a condition on their wave function. -/
structure Particles (N : ℕ) where
  mass : Fin N → ℝ
  potential : (Fin N → Space) → ℝ
  Allowed : ((Fin N → Space) → ℝ) → Prop

def Particles.IsState {N : ℕ} (S : Particles N) (ψ : (Fin N → Space) → ℝ) : Prop :=
  ContDiff ℝ (⊤ : ℕ∞) ψ ∧ HasCompactSupport ψ ∧ S.Allowed ψ ∧ ∫ x, ψ x ^ 2 = 1

noncomputable def kinetic {N : ℕ} (mass : Fin N → ℝ) (ψ : (Fin N → Space) → ℝ)
    (x : Fin N → Space) : ℝ :=
  ∑ i, ∑ k, fderiv ℝ ψ x (Pi.single i (EuclideanSpace.single k 1)) ^ 2 / (2 * mass i)

noncomputable def Particles.energy {N : ℕ} (S : Particles N) (ψ : (Fin N → Space) → ℝ) : ℝ :=
  ∫ x, (kinetic S.mass ψ x + S.potential x * ψ x ^ 2)

noncomputable def Particles.groundEnergy {N : ℕ} (S : Particles N) : ℝ :=
  sInf (S.energy '' {ψ | S.IsState ψ})

/-- The Pauli principle for electrons, of which the first `up` have spin up and the rest spin down. -/
def Pauli {N : ℕ} (up : ℕ) (ψ : (Fin N → Space) → ℝ) : Prop :=
  ∀ i j : Fin N, i ≠ j → (i.val < up ↔ j.val < up) → ∀ x, ψ (x ∘ Equiv.swap i j) = -ψ x

/-- The Coulomb energy of electrons at `x`, among nuclei given as (charge, position). -/
noncomputable def coulomb {N : ℕ} (nuclei : List (ℝ × Space)) (x : Fin N → Space) : ℝ :=
  ∑ i, ((∑ j ∈ Finset.Iio i, 1 / ‖x i - x j‖) - (nuclei.map fun n => n.1 / ‖x i - n.2‖).sum)

/-- The Coulomb repulsion of the nuclei, with each pair counted once. -/
noncomputable def nuclearRepulsion : List (ℝ × Space) → ℝ
  | [] => 0
  | n :: rest => (rest.map fun m => n.1 * m.1 / ‖n.2 - m.2‖).sum + nuclearRepulsion rest

/-- `N` electrons, `up` of them with spin up, among fixed nuclei. -/
noncomputable def molecule (N up : ℕ) (nuclei : List (ℝ × Space)) : Particles N where
  mass _ := 1
  potential x := coulomb nuclei x + nuclearRepulsion nuclei
  Allowed := Pauli up

/-- The same particles, with a further condition on their wave function. -/
def Particles.restrict {N : ℕ} (S : Particles N) (P : ((Fin N → Space) → ℝ) → Prop) : Particles N :=
  { S with Allowed := fun ψ => S.Allowed ψ ∧ P ψ }

/-- The same particles, with `V` added to their potential energy. -/
def Particles.perturb {N : ℕ} (S : Particles N) (V : (Fin N → Space) → ℝ) : Particles N :=
  { S with potential := fun x => S.potential x + V x }

/-- The energy levels, by the min-max principle. They are counted from 0, with multiplicity. -/
noncomputable def Particles.level {N : ℕ} (S : Particles N) (k : ℕ) : ℝ :=
  sInf {E | ∃ ψ : Fin (k + 1) → (Fin N → Space) → ℝ, ∀ c : Fin (k + 1) → ℝ, ∑ a, c a ^ 2 = 1 →
    S.IsState (∑ a, c a • ψ a) ∧ S.energy (∑ a, c a • ψ a) ≤ E}

noncomputable def mean {N : ℕ} (f ψ : (Fin N → Space) → ℝ) : ℝ :=
  ∫ x, f x * ψ x ^ 2

/-- The value of `A` in the ground state, or its least value if there are several: the lower limit of
`A ψ` as the energy of `ψ` tends to the lowest. -/
noncomputable def Particles.groundValue {N : ℕ} (S : Particles N) (A : ((Fin N → Space) → ℝ) → ℝ) : ℝ :=
  sSup {a | ∃ ε > 0, ∀ ψ, S.IsState ψ → S.energy ψ ≤ S.groundEnergy + ε → a ≤ A ψ}

/-- The sum of `g` of the distance over the pairs of electrons, with each pair counted once. -/
noncomputable def pairSum {N : ℕ} (g : ℝ → ℝ) (x : Fin N → Space) : ℝ :=
  ∑ i, ∑ j ∈ Finset.Iio i, g ‖x i - x j‖

noncomputable def nuclei : List (ℝ × Space) :=
  [(15, !₂[0, 0, -0.987]), (8, !₂[0, 0, 1.851])]

noncomputable def quantity : ℝ :=
  (molecule 23 12 nuclei).groundValue (mean (pairSum fun r => 1 / r))

def Claim (bound : ℝ) : Prop :=
  bound ≤ quantity
```

## Numerical facts

These assertions were checked in ball arithmetic. The proof assumes them, as the proposition `Facts` about exact real numbers, with their definitions in the namespace `Numerics`. A body of `...` stands for an array in the certificate.

```python
# Left out here: 62 repetitive lines, which define qm_gauss_derivative, qm_gauss_coefficient, qm_boys_down, qm_hermite_coulomb, qm_expansion, qm_product, qm_overlap, qm_slopes, qm_triple.

def an(p:Nat,k:Nat)->Nat: ...
def ex(p:Nat)->Real: ...
def cz(p:Nat)->Real: ...
def ge(p:Nat)->Real: ...
def gw(p:Nat)->Real: ...
def uu(i:Nat,p:Nat)->Real: ...
def Ca(i:Nat,p:Nat)->Real: ...
def Cb(i:Nat,p:Nat)->Real: ...
def ax(z:Real,k:Nat)->Real:
    return z if k==2 else 0
@table(121,121)
def ov(p:Nat,q:Nat)->Real:
    return prod(qm_overlap(ex(p),ax(cz(p),k),an(p,k),ex(q),ax(cz(q),k),an(q,k)) for k in range(3))
@table(121,121)
def ki(p:Nat,q:Nat)->Real:
    return sum(prod(qm_slopes(ex(p),ax(cz(p),j),an(p,j),ex(q),ax(cz(q),j),an(q,j)) if j==k else qm_overlap(ex(p),ax(cz(p),j),an(p,j),ex(q),ax(cz(q),j),an(q,j)) for j in range(3)) for k in range(3))
@table(121,121,3,3)
def ee(p:Nat,q:Nat,k:Nat,t:Nat)->Real:
    return qm_product(ex(p),ax(cz(p),k),an(p,k),ex(q),ax(cz(q),k),an(q,k),t)
@table(121,121,3)
def pc(p:Nat,q:Nat,k:Nat)->Real:
    return (ex(p)*ax(cz(p),k)+ex(q)*ax(cz(q),k))/(ex(p)+ex(q))
def nu(z:Real,p:Nat,q:Nat)->Real:
    return 2*pi/(ex(p)+ex(q))*sum(ee(p,q,0,t)*sum(ee(p,q,1,u)*sum(ee(p,q,2,v)*qm_hermite_coulomb((ex(p)+ex(q)),t,u,v,pc(p,q,0)-ax(z,0),pc(p,q,1)-ax(z,1),pc(p,q,2)-ax(z,2)) for v in range(an(p,2)+an(q,2)+1)) for u in range(an(p,1)+an(q,1)+1)) for t in range(an(p,0)+an(q,0)+1))
def er(p:Nat,q:Nat,r:Nat,s:Nat)->Real:
    return 2*pi**2*sqrt(pi/((ex(p)+ex(q))+(ex(r)+ex(s))))/((ex(p)+ex(q))*(ex(r)+ex(s)))*sum(ee(p,q,0,t)*sum(ee(p,q,1,u)*sum(ee(p,q,2,v)*sum(ee(r,s,0,a)*sum(ee(r,s,1,b)*sum(ee(r,s,2,c)*((-1)**(a+b+c)*qm_hermite_coulomb((ex(p)+ex(q))*(ex(r)+ex(s))/((ex(p)+ex(q))+(ex(r)+ex(s))),t+a,u+b,v+c,pc(p,q,0)-pc(r,s,0),pc(p,q,1)-pc(r,s,1),pc(p,q,2)-pc(r,s,2))) for c in range(an(r,2)+an(s,2)+1)) for b in range(an(r,1)+an(s,1)+1)) for a in range(an(r,0)+an(s,0)+1)) for v in range(an(p,2)+an(q,2)+1)) for u in range(an(p,1)+an(q,1)+1)) for t in range(an(p,0)+an(q,0)+1))
@table(12,12)
def Wa(i:Nat,j:Nat)->Real:
    return sum(Ca(j,p)*sum(ov(70+p,70+q)*Ca(i,q) for q in range(51)) for p in range(51))-sum(Wa(k,j)*Wa(k,i)/Wa(k,k) for k in range(i))
@table(12,51)
def Ua(i:Nat,p:Nat)->Real:
    return (Ca(i,p)-sum(Wa(k,i)/sqrt(Wa(k,k))*Ua(k,p) for k in range(i)))/sqrt(Wa(i,i))
@table(51,51)
def Pa(p:Nat,q:Nat)->Real:
    return sum(Ua(i,p)*Ua(i,q) for i in range(12))
@table(11,11)
def Wb(i:Nat,j:Nat)->Real:
    return sum(Cb(j,p)*sum(ov(70+p,70+q)*Cb(i,q) for q in range(51)) for p in range(51))-sum(Wb(k,j)*Wb(k,i)/Wb(k,k) for k in range(i))
@table(11,51)
def Ub(i:Nat,p:Nat)->Real:
    return (Cb(i,p)-sum(Wb(k,i)/sqrt(Wb(k,k))*Ub(k,p) for k in range(i)))/sqrt(Wb(i,i))
@table(51,51)
def Pb(p:Nat,q:Nat)->Real:
    return sum(Ub(i,p)*Ub(i,q) for i in range(11))
ehf=sum(sum((Pa(p,q)+Pb(p,q))*(ki(70+p,70+q)/2-(15*nu(-0.987,70+p,70+q)+8*nu(1.851,70+p,70+q))) for q in range(51)) for p in range(51))+sum(sum(sum(sum(((Pa(p,q)+Pb(p,q))*(Pa(r,s)+Pb(r,s))-Pa(p,s)*Pa(q,r)-Pb(p,s)*Pb(q,r))*er(70+p,70+q,70+r,70+s) for s in range(51)) for r in range(51)) for q in range(51)) for p in range(51))/2
def gg(r:Real)->Real:
    return sum(gw(i)*exp(-ge(i)*r**2) for i in range(53))
def gr(j:Nat)->Real:
    return 0.000001*1.0001**j
def zz(c:Nat)->Real:
    return -0.987 if c==0 else 1.851
def vw(c:Nat,i:Nat)->Real:
    return (-15 if c==0 else -8)*gw(i)
def am(p:Nat,k:Nat,t:Nat,j:Nat)->Nat:
    return an(p,j) if t==1 else (an(p,k)-2 if t==0 else an(p,k)+2) if j==k else an(p,j)
def lc(p:Nat,k:Nat,t:Nat)->Real:
    return -real(an(p,k))*(real(an(p,k))-1)/2 if t==0 else ex(p)*(2*real(an(p,k))+1)+18.83/3 if t==1 else -2*ex(p)**2
@table(70,70)
def mV(p:Nat,q:Nat)->Real:
    return sum(sum(vw(c,i)*prod(qm_triple(ex(p),ax(cz(p),j),an(p,j),ex(q),ax(cz(q),j),an(q,j),ge(i),ax(zz(c),j),0) for j in range(3)) for i in range(53)) for c in range(2))
@table(70,70)
def mLV(p:Nat,q:Nat)->Real:
    return sum(sum(lc(p,k,t)*sum(sum(vw(c,i)*prod(qm_triple(ex(p),ax(cz(p),j),am(p,k,t,j),ex(q),ax(cz(q),j),an(q,j),ge(i),ax(zz(c),j),0) for j in range(3)) for i in range(53)) for c in range(2)) for t in range(3)) for k in range(3))
@table(70,70)
def mLL(p:Nat,q:Nat)->Real:
    return sum(sum(lc(p,k,t)*sum(sum(lc(q,l,s)*prod(qm_overlap(ex(q),ax(cz(q),j),am(q,l,s,j),ex(p),ax(cz(p),j),am(p,k,t,j)) for j in range(3)) for s in range(3)) for l in range(3)) for t in range(3)) for k in range(3))
@table(70,70)
def mVV(p:Nat,q:Nat)->Real:
    return sum(sum(vw(c,i)*sum(sum(vw(d,l)*(exp(-(ge(i)*ge(l)/(ge(i)+ge(l)))*(zz(c)-zz(d))**2)*prod(qm_triple(ex(p),ax(cz(p),j),an(p,j),ex(q),ax(cz(q),j),an(q,j),ge(i)+ge(l),ax((ge(i)*zz(c)+ge(l)*zz(d))/(ge(i)+ge(l)),j),0) for j in range(3))) for l in range(53)) for d in range(2)) for i in range(53)) for c in range(2))
@table(6,6)
def GG(i:Nat,j:Nat)->Real:
    return sum(sum(uu(i,p)*(mLL(p,q)+mLV(p,q)+mLV(q,p)+mVV(p,q))*uu(j,q) for q in range(70)) for p in range(70))
@table(6,6)
def SS(i:Nat,j:Nat)->Real:
    return sum(sum(uu(i,p)*(ov(p,q))*uu(j,q) for q in range(70)) for p in range(70))
@table(6,6)
def HH(i:Nat,j:Nat)->Real:
    return sum(sum(uu(i,p)*(ki(p,q)/2+mV(p,q))*uu(j,q) for q in range(70)) for p in range(70))
tra=sum(GG(i,i) for i in range(6))
assert all(0<ex(p) for p in range(121))

assert all(0<ge(i) and 0<gw(i) for i in range(53))
assert all(1/gr(j)<=0.9998*gg(gr(j+1))+0.0002+0.000001/gr(j+1)**2 and gg(gr(j))<=1.002/gr(j+1)+0.0002 for j in range(226000))
assert gg(0)<=1000000 and 5000<=gr(226000) and gg(gr(226000))<=0.0002
assert all(j==0 or (abs(sin(real(j)/10000))+0.0001)**2*max(0,1-0.7*(real(j)/10000))<=0.309*(real(j)/10000) for j in range(40000))
assert all(j==0 or (abs(sin(real(j)/10000))+0.0001)**2*max(0,1-0.2942*(real(j)/10000))<=0.503*(real(j)/10000) for j in range(40000))

assert all(0<Wa(i,i) for i in range(12))
assert all(0<Wb(i,i) for i in range(11))
assert psd(6,lambda i,j: -18.83*SS(i,j)-HH(i,j)-(1 if i==j else 0))

assert show(show(ehf)+0.9998*(23*18.83+2*tra)+0.107)<330.617923
```

The certificate's arrays, by value or by size: ex: 121; cz: 121; an: 121 × 3; Ca: 12 × 51; Cb: 11 × 51; uu: 6 × 70; ge: 53; gw: 53.

The calls to `show` printed:

```text
[-457.7085668786209085328446 +/- 3.33e-23]
[330.6179226916072376955882 +/- 4.59e-23]
```

## Proof

Comments that start with `-->` or `/->` are Lean's own output: what is new in the first goal and its hypotheses before the next tactic, apart from very long entries. In them, … is a subterm that hasn't changed since that goal or hypothesis was last shown.

```lean
-- Left out here: 1353 repetitive declarations (Config, unit, unitOf, …, Facts).
section
section
open QM Numerics Finset Real
lemma cell (g:ℕ→ℝ) (r:ℝ) (n:ℕ) (a:g 0 ≤ r) (b:r<g n): ∃j<n,g j ≤ r ∧ r ≤ g (j+1) := by
  induction n with
  | zero => linarith
  | succ n ih =>
    by_cases h:r<g n
    · obtain ⟨j,h,k⟩:=ih h; exact ⟨j,by omega,k⟩
    · exact ⟨n,by omega,not_lt.1 h,b.le⟩
lemma gb (h:A.Facts) {r:ℝ} (hr:0<r): 1/r ≤ 0.9998*gg r+0.0002+0.000001/r^2 ∧ gg r ≤ 1.002/r+0.0002 := by
  obtain ⟨p,g,⟨a,b,c⟩,-⟩:=h
  --> p : ∀ i < 53, 0 < ge i ∧ 0 < gw i
  --> g : ∀ j < 226000, 1 / gr j ≤ 0.9998 * gg (gr (j + 1)) + 2e-4 + 1e-6 / gr (j + 1) ^ 2 ∧ gg (gr j) ≤ 1.002 / gr (j + 1) + 2e-4
  --> a : gg 0 ≤ 1000000;  b : 5000 ≤ gr 226000;  c : gg (gr 226000) ≤ 2e-4
  have m {x y:ℝ} (hx:0 ≤ x) (l:x ≤ y): gg y ≤ gg x := sum_le_sum fun i hi=>by
    --> x y : ℝ;  hx : 0 ≤ x;  l : x ≤ y;  i : ℕ;  hi : i ∈ range 53
    --> ⊢ gw i * rexp (-ge i * y ^ 2) ≤ gw i * rexp (-ge i * x ^ 2)
    obtain ⟨u,v⟩:=p i (mem_range.1 hi)
    --> u : 0 < ge i;  v : 0 < gw i
    simp only [neg_mul]; /-> ⊢ gw i * rexp (-(ge i * y ^ 2)) ≤ gw i * rexp (-(ge i * x ^ 2)) -/ gcongr
  have n:0 ≤ gg r:=sum_nonneg fun i hi=>mul_nonneg (p i (mem_range.1 hi)).2.le (exp_pos _).le
  have q (j):0<gr j:=by unfold gr; /-> ⊢ 0 < 1e-6 * 1.0001 ^ j -/ positivity
  by_cases s:r<0.000001
  --> s : r < 1e-6
  · have:1/r ≤ 0.000001/r^2:=by rw [div_le_div_iff₀ hr (by positivity)]; /-> ⊢ 1 * r ^ 2 ≤ 1e-6 * r -/ nlinarith only [s,hr]
    have:1000000 ≤ 1.002/r:=by rw [le_div_iff₀ hr]; /-> ⊢ 1000000 * r ≤ 1.002 -/ linarith only [s]
    have:=m le_rfl hr.le
    --> this : gg r ≤ gg 0
    constructor <;> linarith
  --> s : ¬r < 1e-6
  by_cases t:r<gr 226000
  --> t : r < gr 226000
  · obtain ⟨j,hj,u,v⟩:=cell gr r _ (by simpa [gr] using s) t
    --> j : ℕ;  hj : j < 226000;  u : gr j ≤ r;  v : r ≤ gr (j + 1)
    obtain ⟨x,y⟩:=g j hj
    --> x : 1 / gr j ≤ 0.9998 * gg (gr (j + 1)) + 2e-4 + 1e-6 / gr (j + 1) ^ 2
    --> y : gg (gr j) ≤ 1.002 / gr (j + 1) + 2e-4
    have:=q j
    --> this : 0 < gr j
    have:=m hr.le v
    --> this : gg (gr (j + 1)) ≤ gg r
    have:=m (q j).le u
    --> this : gg r ≤ gg (gr j)
    have:1/r ≤ 1/gr j:=by gcongr
    have:1.002/gr (j+1) ≤ 1.002/r:=by gcongr
    have:0.000001/gr (j+1)^2 ≤ 0.000001/r^2:=by gcongr
    constructor <;> linarith
  --> t : ¬r < gr 226000
  have:=m (q _).le (not_lt.1 t)
  --> this : gg r ≤ gg (gr 226000)
  have:1/r ≤ 0.0002:=by rw [div_le_iff₀ hr]; /-> ⊢ 1 ≤ 2e-4 * r -/ linarith
  have:0 ≤ 1.002/r:=by positivity
  have:0 ≤ 0.000001/r^2:=by positivity
  constructor <;> linarith
lemma sb {a b:ℝ} (ha:0.1 ≤ a) (hb:0.25 ≤ b)
 (h:∀j:ℕ,j<40000→j=0 ∨ (|sin (j/10000)|+0.0001)^2*max 0 (1-b*(j/10000)) ≤ a*(j/10000))
 (t R:ℝ) (l:|t| ≤ R): sin t^2 ≤ R*(a+b*sin t^2) := by
  have K (t:ℝ) (p:0 ≤ t):sin t^2*(1-b*t) ≤ a*t:=by
    have s:=sq_nonneg (sin t)
    --> s : 0 ≤ sin t ^ 2
    by_cases u:t ≤ 0.1
    --> u : t ≤ 0.1
    · have:0 ≤ sin t^2*(b*t):=by positivity
      nlinarith [sin_sq_le_sq (x:=t)]
    --> u : ¬t ≤ 0.1
    by_cases v:4 ≤ t
    --> v : 4 ≤ t
    · exact (mul_nonpos_of_nonneg_of_nonpos s (by nlinarith)).trans (by positivity)
    --> v : ¬4 ≤ t
    obtain ⟨j,hj,x,y⟩:=cell (fun j=>j/10000) t 40000 (by simpa) (by norm_num;/-> ⊢ t < 4 -/ linarith)
    --> j : ℕ;  hj : j < 40000;  x : ↑j / 10000 ≤ t;  y : t ≤ ↑(j + 1) / 10000
    push_cast at y
    --> y : t ≤ (↑j + 1) / 10000
    rcases h j hj with rfl|h
    --> hj : 0 < 40000;  x : ↑0 / 10000 ≤ t;  y : t ≤ (↑0 + 1) / 10000
    · norm_num at y;/-> y : t ≤ 1 / 10000 -/ linarith
    --> h : (|sin (↑j / 10000)| + 1e-4) ^ 2 * max 0 (1 - b * (↑j / 10000)) ≤ a * (↑j / 10000)
    have d:=abs_sin_sub_sin_le t (j/10000)
    --> d : |sin t - sin (↑j / 10000)| ≤ |t - ↑j / 10000|
    rw [abs_of_nonneg (sub_nonneg.2 x)] at d
    --> d : |sin t - sin (↑j / 10000)| ≤ t - ↑j / 10000
    have e:|sin t| ≤ |sin (j/10000)|+0.0001:=by linarith [abs_sub_abs_le_abs_sub (sin t) (sin (j/10000))]
    calc _  ≤  |sin t|^2*max 0 (1-b*(j/10000)):=by rw [sq_abs];/-> ⊢ sin t ^ 2 * (1 - b * t) ≤ sin t ^ 2 * max 0 (1 - b * (↑j / 10000)) -/ exact mul_le_mul_of_nonneg_left (le_max_of_le_right (by nlinarith)) s
      _  ≤  (|sin (j/10000)|+0.0001)^2*max 0 (1-b*(j/10000)):=by gcongr
      _  ≤  _:=h.trans (by gcongr)
  have k:=K |t| (abs_nonneg _)
  --> k : sin |t| ^ 2 * (1 - b * |t|) ≤ a * |t|
  have e:sin |t|^2=sin t^2:=by rcases abs_choice t with h|h <;> simp [h]
  rw [e] at k
  --> k : sin t ^ 2 * (1 - b * |t|) ≤ a * |t|
  have:0 ≤ a+b*sin t^2:=by positivity
  nlinarith
noncomputable def pt (z:ℝ):Space:=.toLp 2 fun k=>ax z k
noncomputable def vv (x:Space):ℝ:= -15*gg ‖x-pt (-0.987)‖-8*gg ‖x-pt 1.851‖
noncomputable def kk:ℝ:=π/5.676
noncomputable def ang (x:Space):ℝ:=kk*(x 2+0.987)
lemma away (c:Space):∀ᵐ x:Space,0<‖x-c‖:=by
  filter_upwards [Measure.ae_ne volume c] with x h using norm_pos_iff.2 (sub_ne_zero.2 h)
lemma pw (h:A.Facts) (x:Space) (a:0<‖x-pt (-0.987)‖) (b:0<‖x-pt 1.851‖):
 cos (ang x)^2*(-15.03/‖x-pt (-0.987)‖+12.551)+sin (ang x)^2*(-8.016/‖x-pt 1.851‖+8.033)+kk^2/2 ≤ vv x+18.83:=by
  have k0:0<kk:=by unfold kk;/-> ⊢ 0 < π / 5.676 -/ positivity
  have k1:kk ≤ 0.5535:=by unfold kk;rw [div_le_iff₀ (by norm_num)];/-> ⊢ π ≤ 0.5535 * 5.676 -/ linarith [pi_lt_d4]
  have d (z:ℝ):|kk*(x 2-z)| ≤ 0.5535*‖x-pt z‖:=by
    rw [abs_mul,abs_of_pos k0];gcongr
    --> ⊢ |x.ofLp 2 - z| ≤ ‖x - pt z‖
    exact PiLp.norm_apply_le (x-pt z) 2
  have u:=sb (by norm_num) (by norm_num) h.2.2.2.1 _ _ (d (-0.987))
  --> u : sin (kk * (x.ofLp 2 - -0.987)) ^ 2 ≤ 0.5535 * ‖x - pt (-0.987)‖ * (0.309 + 0.7 * sin (kk * (x.ofLp 2 - -0.987)) ^ 2)
  have v:=sb (by norm_num) (by norm_num) h.2.2.2.2.1 _ _ (d 1.851)
  --> v : sin (kk * (x.ofLp 2 - 1.851)) ^ 2 ≤ 0.5535 * ‖x - pt 1.851‖ * (0.503 + 0.2942 * sin (kk * (x.ofLp 2 - 1.851)) ^ 2)
  rw [show kk*(x 2- -0.987)=ang x by simp [ang]] at u
  --> u : sin (ang x) ^ 2 ≤ 0.5535 * ‖x - pt (-0.987)‖ * (0.309 + 0.7 * sin (ang x) ^ 2)
  rw [show kk*(x 2-1.851)=ang x-π/2 by unfold ang kk;ring,sin_sub_pi_div_two,neg_sq] at v
  --> v : cos (ang x) ^ 2 ≤ 0.5535 * ‖x - pt 1.851‖ * (0.503 + 0.2942 * cos (ang x) ^ 2)
  rw [mul_right_comm,←div_le_iff₀ (by assumption)] at u v
  --> u : sin (ang x) ^ 2 / ‖x - pt (-0.987)‖ ≤ 0.5535 * (0.309 + 0.7 * sin (ang x) ^ 2)
  --> v : cos (ang x) ^ 2 / ‖x - pt 1.851‖ ≤ 0.5535 * (0.503 + 0.2942 * cos (ang x) ^ 2)
  have p:=(gb h a).2
  --> p : gg ‖x - pt (-0.987)‖ ≤ 1.002 / ‖x - pt (-0.987)‖ + 2e-4
  have q:=(gb h b).2
  --> q : gg ‖x - pt 1.851‖ ≤ 1.002 / ‖x - pt 1.851‖ + 2e-4
  have k2:kk^2 ≤ 0.3064:=by nlinarith only [k0,k1]
  unfold vv
  --> ⊢ … ≤ -15 * gg ‖x - pt (-0.987)‖ - 8 * gg ‖x - pt 1.851‖ + 18.83
  rw [cos_sq'] at *
  --> v : (1 - sin (ang x) ^ 2) / ‖x - pt 1.851‖ ≤ 0.5535 * (0.503 + 0.2942 * (1 - sin (ang x) ^ 2))
  --> ⊢ (1 - sin (ang x) ^ 2) * … + … + kk ^ 2 / 2 ≤ …
  simp only [div_eq_mul_inv] at *
  --> u : sin (ang x) ^ 2 * ‖x - pt (-0.987)‖⁻¹ ≤ 0.5535 * (0.309 + 0.7 * sin (ang x) ^ 2)
  --> v : (1 - sin (ang x) ^ 2) * ‖x - pt 1.851‖⁻¹ ≤ 0.5535 * (0.503 + 0.2942 * (1 - sin (ang x) ^ 2))
  --> p : gg ‖x - pt (-0.987)‖ ≤ 1.002 * ‖x - pt (-0.987)‖⁻¹ + 2e-4
  --> q : gg ‖x - pt 1.851‖ ≤ 1.002 * ‖x - pt 1.851‖⁻¹ + 2e-4
  --> ⊢ (1 - sin (ang x) ^ 2) * (-15.03 * ‖x - pt (-0.987)‖⁻¹ + 12.551) + sin (ang x) ^ 2 * (-8.016 * ‖x - pt 1.851‖⁻¹ + 8.033) + kk ^ 2 * 2⁻¹ ≤ …
  linarith [sq_nonneg (sin (ang x)),sin_sq_le_one (ang x)]
lemma hy {Z:ℝ} (hZ:0<Z) (c:Space) (n k:ℕ) (hk:(hydrogenShells n).card ≤ k) {w:Space→ℝ} (hw:ContDiff ℝ (⊤:ℕ∞) w):
 IndexLE Test (fun f:Space→ℝ=>form₁ (fun x=> -Z/‖x-c‖) (fun x=>w x*f x) (fun x=>w x*f x)-bohrLevel Z n*∫x,(w x*f x)^2) k:=by
  refine IndexLE.of_conditions (isL2Form_form₁ (v:=fun _=>0) (by fun_prop)).test.toIsSubspace (hydrogenShells n) (fun q f=>∫x,(hydrogenState Z q (x-c)*w x)*f x) (fun q hq=>linearOn_overlap fun f hf=>hf.integrable_mul ?_) hk fun f hf z=>?_
  --> q : ℕ × ℤ × ℕ;  hq : q ∈ hydrogenShells n;  f : Space → ℝ;  hf : Test f
  --> ⊢ Continuous fun x => hydrogenState Z q (x - c) * w x
  · exact ((trial_hydrogenState hZ hq).continuous.comp (by fun_prop)).mul hw.continuous
  --> f : Space → ℝ;  hf : Test f
  --> z : ∀ a ∈ hydrogenShells n, ∫ (x : Space), hydrogenState Z a (x - c) * w x * f x = 0
  --> ⊢ 0 ≤ (form₁ (fun x => -Z / ‖x - c‖) (fun x => w x * f x) fun x => w x * f x) - bohrLevel Z n * ∫ (x : Space), (w x * f x) ^ 2
  have:=hydrogen_shells hZ c n (f:=fun x=>w x*f x) ⟨hw.mul hf.1,hf.2.mul_left⟩
  --> this : (bohrLevel Z n * ∫ (x : Space), (w x * f x) ^ 2) - ∑ q ∈ hydrogenShells n, (bohrLevel Z n - bohrLevel Z (q.2.2 + q.1)) * (∫ (x : Space), hydrogenState Z q (x - c) * (w x * f x)) ^ 2 ≤ form₁ (fun x => -Z / ‖x - c‖) (fun x => w x * f x) fun x => w x * f x
  simp only [mul_assoc] at z
  --> z : ∀ a ∈ hydrogenShells n, ∫ (x : Space), hydrogenState Z a (x - c) * (w x * f x) = 0
  rw [sum_eq_zero fun q hq=>by rw [z q hq];simp] at this
  --> this : (bohrLevel Z n * ∫ (x : Space), (w x * f x) ^ 2) - 0 ≤ form₁ (fun x => -Z / ‖x - c‖) (fun x => w x * f x) fun x => w x * f x
  linarith
lemma few (h:A.Facts) (hv:Weight vv):FewBelow Trial (form₁ vv) (-18.83) 6:=by
  apply fewBelow_trial hv
  --> ⊢ FewBelow Test (form₁ vv) (-18.83) 6
  have a:=hy (Z:=15.03) (by norm_num) (pt (-0.987)) 2 5 (by decide) (w:=fun x=>cos (ang x)) (by unfold ang;/-> ⊢ ContDiff ℝ ↑⊤ fun x => cos (kk * (x.ofLp 2 + 0.987)) -/ fun_prop)
  --> a : IndexLE Test (fun f => (form₁ (fun x => -15.03 / ‖x - pt (-0.987)‖) (fun x => cos (ang x) * f x) fun x => cos (ang x) * f x) - bohrLevel 15.03 2 * ∫ (x : Space), (cos (ang x) * f x) ^ 2) 5
  have b:=hy (Z:=8.016) (by norm_num) (pt 1.851) 1 1 (by decide) (w:=fun x=>sin (ang x)) (by unfold ang;/-> ⊢ ContDiff ℝ ↑⊤ fun x => sin (kk * (x.ofLp 2 + 0.987)) -/ fun_prop)
  --> b : IndexLE Test (fun f => (form₁ (fun x => -8.016 / ‖x - pt 1.851‖) (fun x => sin (ang x) * f x) fun x => sin (ang x) * f x) - bohrLevel 8.016 1 * ∫ (x : Space), (sin (ang x) * f x) ^ 2) 1
  refine (a.add b).mono fun f hf=>⟨hf,fun z=>z.trans ?_⟩
  --> f : Space → ℝ;  hf : Test f
  --> z : 0 ≤ ((form₁ (fun x => -15.03 / ‖x - pt (-0.987)‖) (fun x => cos (ang x) * f x) fun x => cos (ang x) * f x) - bohrLevel 15.03 2 * ∫ (x : Space), (cos (ang x) * f x) ^ 2) + ((form₁ (fun x => -8.016 / ‖x - pt 1.851‖) (fun x => sin (ang x) * f x) fun x => sin (ang x) * f x) - bohrLevel 8.016 1 * ∫ (x : Space), (sin (ang x) * f x) ^ 2)
  --> ⊢ ((form₁ (fun x => -15.03 / ‖x - pt (-0.987)‖) (fun x => cos (ang x) * f x) fun x => cos (ang x) * f x) - bohrLevel 15.03 2 * ∫ (x : Space), (cos (ang x) * f x) ^ 2) + ((form₁ (fun x => -8.016 / ‖x - pt 1.851‖) (fun x => sin (ang x) * f x) fun x => sin (ang x) * f x) - bohrLevel 8.016 1 * ∫ (x : Space), (sin (ang x) * f x) ^ 2) ≤ form₁ vv f f - -18.83 * ∫ (x : Space), f x ^ 2
  have c:Test fun x=>cos (ang x)*f x:=⟨.mul (by unfold ang;fun_prop) hf.1,hf.2.mul_left⟩
  have s:Test fun x=>sin (ang x)*f x:=⟨.mul (by unfold ang;fun_prop) hf.1,hf.2.mul_left⟩
  have K {v u:Space→ℝ} (e:ℝ) (hv:Weight v) (hu:Test u):Integrable (fun x=>gradSq u x/2+v x*u x^2-e*u x^2) ∧ form₁ v u u-e*(∫x,u x^2)=∫x,(gradSq u x/2+v x*u x^2-e*u x^2):=by
    have:Integrable (gradSq u):=by unfold gradSq;/-> ⊢ Integrable (fun x => ∑ k, pd (unit k) u x ^ 2) volume -/ fun_prop
    refine ⟨by unfold gradSq;fun_prop,?_⟩
    --> ⊢ form₁ v u u - e * ∫ (x : Space), u x ^ 2 = ∫ (x : Space), gradSq u x / 2 + v x * u x ^ 2 - e * u x ^ 2
    rw [form₁_self hv hu.trial,integral_sub,integral_add,integral_div,integral_const_mul] <;> fun_prop
  obtain ⟨i,I⟩:=K (v:=fun x=> -15.03/‖x-pt (-0.987)‖) (bohrLevel 15.03 2) (by fun_prop) c
  --> i : Integrable (fun x => gradSq (fun x => cos (ang x) * f x) x / 2 + -15.03 / ‖x - pt (-0.987)‖ * (cos (ang x) * f x) ^ 2 - bohrLevel 15.03 2 * (cos (ang x) * f x) ^ 2) volume
  --> I : (form₁ (fun x => -15.03 / ‖x - pt (-0.987)‖) (fun x => cos (ang x) * f x) fun x => cos (ang x) * f x) - bohrLevel 15.03 2 * ∫ (x : Space), (cos (ang x) * f x) ^ 2 = ∫ (x : Space), gradSq (fun x => cos (ang x) * f x) x / 2 + -15.03 / ‖x - pt (-0.987)‖ * (cos (ang x) * f x) ^ 2 - bohrLevel 15.03 2 * (cos (ang x) * f x) ^ 2
  obtain ⟨j,J⟩:=K (v:=fun x=> -8.016/‖x-pt 1.851‖) (bohrLevel 8.016 1) (by fun_prop) s
  --> j : Integrable (fun x => gradSq (fun x => sin (ang x) * f x) x / 2 + -8.016 / ‖x - pt 1.851‖ * (sin (ang x) * f x) ^ 2 - bohrLevel 8.016 1 * (sin (ang x) * f x) ^ 2) volume
  --> J : (form₁ (fun x => -8.016 / ‖x - pt 1.851‖) (fun x => sin (ang x) * f x) fun x => sin (ang x) * f x) - bohrLevel 8.016 1 * ∫ (x : Space), (sin (ang x) * f x) ^ 2 = ∫ (x : Space), gradSq (fun x => sin (ang x) * f x) x / 2 + -8.016 / ‖x - pt 1.851‖ * (sin (ang x) * f x) ^ 2 - bohrLevel 8.016 1 * (sin (ang x) * f x) ^ 2
  obtain ⟨l,L⟩:=K (-18.83) hv hf
  --> l : Integrable (fun x => gradSq f x / 2 + vv x * f x ^ 2 - -18.83 * f x ^ 2) volume
  --> L : form₁ vv f f - -18.83 * ∫ (x : Space), f x ^ 2 = ∫ (x : Space), gradSq f x / 2 + vv x * f x ^ 2 - -18.83 * f x ^ 2
  rw [I,J,L,←integral_add i j]
  --> ⊢ ∫ (a : Space), gradSq (fun x => cos (ang x) * f x) a / 2 + -15.03 / ‖a - pt (-0.987)‖ * (cos (ang a) * f a) ^ 2 - bohrLevel 15.03 2 * (cos (ang a) * f a) ^ 2 + (gradSq (fun x => sin (ang x) * f x) a / 2 + -8.016 / ‖a - pt 1.851‖ * (sin (ang a) * f a) ^ 2 - bohrLevel 8.016 1 * (sin (ang a) * f a) ^ 2) ≤ ∫ (x : Space), gradSq f x / 2 + vv x * f x ^ 2 - -18.83 * f x ^ 2
  apply integral_mono_ae (i.add j) l
  --> ⊢ ((fun x => gradSq (fun x => cos (ang x) * f x) x / 2 + -15.03 / ‖x - pt (-0.987)‖ * (cos (ang x) * f x) ^ 2 - bohrLevel 15.03 2 * (cos (ang x) * f x) ^ 2) + fun x => gradSq (fun x => sin (ang x) * f x) x / 2 + -8.016 / ‖x - pt 1.851‖ * (sin (ang x) * f x) ^ 2 - bohrLevel 8.016 1 * (sin (ang x) * f x) ^ 2) ≤ᵐ[volume] fun x => …
  filter_upwards [away (pt (-0.987)),away (pt 1.851)] with x p q
  --> x : Space;  p : 0 < ‖x - pt (-0.987)‖;  q : 0 < ‖x - pt 1.851‖
  --> ⊢ ((fun x => gradSq (fun x => cos (ang x) * f x) x / 2 + -15.03 / ‖x - pt (-0.987)‖ * (cos (ang x) * f x) ^ 2 - bohrLevel 15.03 2 * (cos (ang x) * f x) ^ 2) + fun x => gradSq (fun x => sin (ang x) * f x) x / 2 + -8.016 / ‖x - pt 1.851‖ * (sin (ang x) * f x) ^ 2 - bohrLevel 8.016 1 * (sin (ang x) * f x) ^ 2) x ≤ gradSq f x / 2 + vv x * f x ^ 2 - -18.83 * f x ^ 2
  have d:HasFDerivAt ang _ x:=(((EuclideanSpace.proj (2:Fin 3):Space→L[ℝ]ℝ).hasFDerivAt (x:=x)).add_const 0.987).const_mul kk
  --> d : HasFDerivAt ang (kk • EuclideanSpace.proj 2) x
  have e:=(hf.1.differentiable (by simp) x).hasFDerivAt
  --> e : HasFDerivAt f (fderiv ℝ f x) x
  have G:gradSq (fun x=>cos (ang x)*f x) x+gradSq (fun x=>sin (ang x)*f x) x=(cos (ang x)^2+sin (ang x)^2)*(gradSq f x+kk^2*f x^2):=by
    simp only [gradSq,pd,(d.cos.fun_mul e).fderiv,(d.sin.fun_mul e).fderiv]
    --> ⊢ ∑ x_1, (cos (ang x) • fderiv ℝ f x + f x • -sin (ang x) • kk • EuclideanSpace.proj 2) (unit x_1) ^ 2 + ∑ x_1, (sin (ang x) • fderiv ℝ f x + f x • cos (ang x) • kk • EuclideanSpace.proj 2) (unit x_1) ^ 2 = (cos (ang x) ^ 2 + sin (ang x) ^ 2) * (∑ k, (fderiv ℝ f x) (unit k) ^ 2 + kk ^ 2 * f x ^ 2)
    generalize cos (ang x)=C
    --> C : ℝ
    --> ⊢ ∑ x_1, (C • fderiv ℝ f x + …) (unit x_1) ^ 2 + ∑ x_1, (sin (ang x) • fderiv ℝ f x + f x • C • kk • EuclideanSpace.proj 2) (unit x_1) ^ 2 = (C ^ 2 + sin (ang x) ^ 2) * …
    simp [Fin.sum_univ_three,QM.unit];ring
  rw [cos_sq_add_sin_sq] at G
  --> G : … = 1 * (gradSq f x + kk ^ 2 * f x ^ 2)
  have:=mul_le_mul_of_nonneg_right (pw h x p q) (sq_nonneg (f x))
  --> this : (cos (ang x) ^ 2 * (-15.03 / ‖x - pt (-0.987)‖ + 12.551) + sin (ang x) ^ 2 * (-8.016 / ‖x - pt 1.851‖ + 8.033) + kk ^ 2 / 2) * f x ^ 2 ≤ (vv x + 18.83) * f x ^ 2
  simp only [Pi.add_apply,bohrLevel];push_cast
  --> ⊢ … - -(15.03 / (2 + 1)) ^ 2 / 2 * (cos (ang x) * f x) ^ 2 + (… - -(8.016 / (1 + 1)) ^ 2 / 2 * (sin (ang x) * f x) ^ 2) ≤ …
  linarith [sq_nonneg (cos (ang x)*f x),sq_nonneg (sin (ang x)*f x)]
end
end

-- Module B
def B.Facts : Prop :=
  (∀ «i» : ℕ, «i» < (12 : ℕ) → ((0 : ℝ) < (Numerics.«Wa» «i» «i»))) ∧
  (∀ «i» : ℕ, «i» < (11 : ℕ) → ((0 : ℝ) < (Numerics.«Wb» «i» «i»))) ∧
  (Numerics.psd (6 : ℕ) fun «i» «j» : ℕ => ((((-(18.83 : ℝ)) * (Numerics.«SS» «i» «j»)) - (Numerics.«HH» «i» «j»)) - (Nat.cast (if («i» = «j») then (1 : ℕ) else (0 : ℕ)) : ℝ))) ∧
  True
section
noncomputable section
open QM Numerics Finset Real
def bb (p:ℕ):=gto (ex p) (pt (cz p)) fun k=>an p k
def bt (p k t:ℕ):=gto (ex p) (pt (cz p)) fun j=>am p k t j
def ga (c i:ℕ):=gto (ge i) (pt (zz c)) 0
def LL (p:ℕ) (x:Space):=∑k∈range 3,∑t∈range 3,lc p k t*bt p k t x
def ch (p:ℕ) (x:Space):=LL p x+vv x*bb p x
def vn (y:Space):ℝ:= -(nuclei.map fun n=>n.1/‖y-n.2‖).sum
lemma vne:vn=fun x=> -(15*(1/‖x-pt (-0.987)‖)+8*(1/‖x-pt 1.851‖)):=by
  have (z:ℝ) : pt z = !₂[0,0,z]:=by ext k;/-> k : Fin 3  ⊢ (pt z).ofLp k = !₂[0, 0, z].ofLp k -/ fin_cases k <;> rfl
  ext x;/-> x : Space  ⊢ vn x = -(15 * (1 / ‖x - pt (-0.987)‖) + 8 * (1 / ‖x - pt 1.851‖)) -/ simp [vn,nuclei,this,div_eq_mul_inv]
lemma wn:Weight vn:=by rw [vne];/-> ⊢ Weight fun x => -(15 * (1 / ‖x - pt (-0.987)‖) + 8 * (1 / ‖x - pt 1.851‖)) -/ fun_prop
lemma ve:vv=fun x=>∑c∈range 2,∑i∈range 53,vw c i*ga c i x:=by
  ext x;rw [sum_range_succ,sum_range_one]
  --> x : Space  ⊢ vv x = ∑ i ∈ range 53, vw 0 i * ga 0 i x + ∑ i ∈ range 53, vw 1 i * ga 1 i x
  simp [vv,gg,vw,ga,gto,zz,mul_sum,mul_assoc,sub_eq_add_neg]
lemma ts {n:ℕ} {f:ℕ→Space→ℝ} (h:∀i<n,Trial (f i)):Trial fun x=>∑i∈range n,f i x := …  -- left out, as it's much like another proof
lemma tc {n:ℕ} {f:ℕ→Space→ℝ} (c:ℕ→ℝ) (h:∀i<n,Trial (f i)):Trial fun x=>∑i∈range n,c i*f i x:=ts fun i hi=>by have:=h i hi;fun_prop
lemma ii {n m:ℕ} {c r:ℕ→ℕ→ℝ} {f:ℕ→ℕ→Space→ℝ} {g:Space→ℝ} (hg:Trial g) (hf:∀i,∀j < m,Trial (f i j)) (h:∀i,∀j < m,∫x,f i j x*g x=r i j):
 ∫x,(∑i∈range n,∑j∈range m,c i j*f i j x)*g x=∑i∈range n,∑j∈range m,c i j*r i j:=by
  have I (i j) (hj:j∈range m):Integrable fun x=>c i j*(f i j x*g x):=by have:=hf i j (mem_range.1 hj);/-> this : Trial (f i j) -/ fun_prop
  simp only [sum_mul,mul_assoc]
  --> ⊢ ∫ (x : Space), ∑ x_1 ∈ range n, ∑ x_2 ∈ range m, c x_1 x_2 * (f x_1 x_2 x * g x) = …
  rw [integral_finset_sum _ fun i _=>integrable_finset_sum _ (I i)]
  --> ⊢ ∑ i ∈ range n, ∫ (a : Space), ∑ i_1 ∈ range m, c i i_1 * (f i i_1 a * g a) = …
  refine sum_congr rfl fun i _=>?_
  --> i : ℕ;  x✝ : i ∈ range n
  --> ⊢ ∫ (a : Space), ∑ i_1 ∈ range m, c i i_1 * (f i i_1 a * g a) = ∑ j ∈ range m, c i j * r i j
  rw [integral_finset_sum _ (I i)]
  --> ⊢ ∑ i_1 ∈ range m, ∫ (a : Space), c i i_1 * (f i i_1 a * g a) = ∑ j ∈ range m, c i j * r i j
  exact sum_congr rfl fun j hj=>by rw [integral_const_mul,h i j (mem_range.1 hj)]
section
variable {p q:ℕ}
lemma tb (h:0<ex p):Trial (bb p):=by unfold bb;/-> ⊢ Trial (gto (ex p) (pt (cz p)) fun k => an p ↑k) -/ fun_prop (disch:=assumption)
lemma tbt (h:0<ex p) (k t):Trial (bt p k t):=by unfold bt;/-> ⊢ Trial (gto (ex p) (pt (cz p)) fun j => am p k t ↑j) -/ fun_prop (disch:=assumption)
lemma tg (h:A.Facts) (c i) (hi:i<53):Trial (ga c i):=by have:=(h.1 i hi).1;unfold ga;/-> this : 0 < ge i  ⊢ Trial (gto (ge i) (pt (zz c)) 0) -/ fun_prop (disch:=assumption)
lemma tv (h:A.Facts):Trial vv:=by rw [ve];/-> ⊢ Trial fun x => ∑ c ∈ range 2, ∑ i ∈ range 53, vw c i * ga c i x -/ exact ts fun c _=>tc _ (tg h c)
lemma tl (h:0<ex p):Trial (LL p):=ts fun k _=>tc _ fun t _=>tbt h k t
lemma eov (a:0<ex p) (b:0<ex q):∫x,bb p x*bb q x=ov p q:=by
  unfold bb;rw [gto_overlap (add_pos a b)];simp only [ov,prod_range];/-> ⊢ ∏ x, qm_overlap (ex p) ((pt (cz p)).ofLp x) (an p ↑x) (ex q) ((pt (cz q)).ofLp x) (an q ↑x) = ∏ i, qm_overlap (ex p) (ax (cz p) ↑i) (an p ↑i) (ex q) (ax (cz q) ↑i) (an q ↑i) -/ rfl
lemma ef {v} (hv:Weight v) (a:0<ex p) (b:0<ex q):form₁ v (bb p) (bb q)=ki p q/2+∫x,v x*(bb p x*bb q x):=by
  rw [form₁_eq hv (tb a) (tb b)]
  --> ⊢ ∑ k, (∫ (x : Space), pd (unit k) (bb p) x * pd (unit k) (bb q) x) / 2 + … = ki p q / 2 + ∫ (x : Space), v x * (bb p x * bb q x)
  simp only [bb,gto_slopes (add_pos a b),ki,sum_range,prod_range,Fin.val_inj,sum_div];rfl
lemma en (a:0<ex p) (b:0<ex q):form₁ vn (bb p) (bb q)=ki p q/2-(15*nu (-0.987) p q+8*nu 1.851 p q):=by
  have K (z):∫x,1/‖x-pt z‖*(bb p x*bb q x)=nu z p q:=by
    unfold bb;rw [gto_coulomb (add_pos a b)];simp only [hermiteCoulomb_eq];/-> ⊢ (2 * π / (ex p + ex q) * hermiteSum (ex p) (pt (cz p)) (fun k => an p ↑k) (ex q) (pt (cz q)) (fun k => an q ↑k) fun t => qm_hermite_coulomb (ex p + ex q) (t 0) (t 1) (t 2) ((productCentre (ex p) (pt (cz p)) (ex q) (pt (cz q)) - pt z).ofLp 0) ((productCentre (ex p) (pt (cz p)) (ex q) (pt (cz q)) - pt z).ofLp 1) ((productCentre (ex p) (pt (cz p)) (ex q) (pt (cz q)) - pt z).ofLp 2)) = nu z p q -/ rfl
  have:=tb a
  --> this : Trial (bb p)
  have:=tb b
  --> this : Trial (bb q)
  rw [ef wn a b,vne];simp only [neg_mul,add_mul,mul_assoc]
  --> ⊢ ki p q / 2 + ∫ (x : Space), -(15 * (1 / ‖x - pt (-0.987)‖ * (bb p x * bb q x)) + 8 * (1 / ‖x - pt 1.851‖ * (bb p x * bb q x))) = …
  rw [integral_neg,integral_add (by fun_prop) (by fun_prop),integral_const_mul,integral_const_mul,K,K];/-> ⊢ ki p q / 2 + -… = ki p q / 2 - (15 * nu (-0.987) p q + 8 * nu 1.851 p q) -/ ring
lemma ev (h:A.Facts) (a:0<ex p) (b:0<ex q):form₁ vv (bb p) (bb q)=ki p q/2+mV p q:=by
  have:=tb a;have:=tb b;have:=tv h
  --> this✝¹ : Trial (bb p);  this✝ : Trial (bb q);  this : Trial vv
  rw [ef (by fun_prop) a b,ve,add_right_inj]
  --> ⊢ ∫ (x : Space), (fun x => ∑ c ∈ range 2, ∑ i ∈ range 53, vw c i * ga c i x) x * (bb p x * bb q x) = mV p q
  refine ii (by fun_prop) (tg h) fun c i hi=>?_
  --> c i : ℕ;  hi : i < 53
  --> ⊢ ∫ (x : Space), ga c i x * (bb p x * bb q x) = ∏ j ∈ range 3, qm_triple (ex p) (ax (cz p) j) (an p j) (ex q) (ax (cz q) j) (an q j) (ge i) (ax (zz c) j) 0
  unfold ga bb;rw [gto_triple (add_pos (add_pos a b) (h.1 i hi).1),prod_range];/-> ⊢ ∏ k, qm_triple (ex p) ((pt (cz p)).ofLp k) (an p ↑k) (ex q) ((pt (cz q)).ofLp k) (an q ↑k) (ge i) ((pt (zz c)).ofLp k) (0 k) = ∏ i_1, qm_triple (ex p) (ax (cz p) ↑i_1) (an p ↑i_1) (ex q) (ax (cz q) ↑i_1) (an q ↑i_1) (ge i) (ax (zz c) ↑i_1) 0 -/ rfl
lemma gm {a b:ℝ} (h:0<a+b) (y z:ℝ) (x):gto b (pt z) 0 x*gto a (pt y) 0 x=exp (-(a*b/(a+b))*(y-z)^2)*gto (a+b) (pt ((a*y+b*z)/(a+b))) 0 x:=by
  simp [gto,←exp_add,EuclideanSpace.norm_sq_eq,Fin.sum_univ_three,pt,ax]
  --> ⊢ -(b * (x.ofLp 0 ^ 2 + x.ofLp 1 ^ 2 + (x.ofLp 2 - z) ^ 2)) + -(a * (x.ofLp 0 ^ 2 + x.ofLp 1 ^ 2 + (x.ofLp 2 - y) ^ 2)) = -(a * b / (a + b) * (y - z) ^ 2) + (-b + -a) * (x.ofLp 0 ^ 2 + x.ofLp 1 ^ 2 + (x.ofLp 2 - (a * y + b * z) / (a + b)) ^ 2)
  field_simp;/-> ⊢ (… + …) * (a + b) ^ 2 = -(b * a * (a + b) * (y - z) ^ 2) + (-b + -a) * ((x.ofLp 0 ^ 2 + x.ofLp 1 ^ 2) * (a + b) ^ 2 + (x.ofLp 2 * (a + b) - (a * y + b * z)) ^ 2) -/ ring
lemma ec (h:A.Facts) (a:0<ex p) (b:0<ex q):∫x,ch p x*ch q x=mLL p q+mLV p q+mLV q p+mVV p q:=by
  have:=tb a;have:=tb b;have:=tv h;have:=tl a;have:=tl b
  --> this✝³ : Trial (bb p);  this✝² : Trial (bb q);  this✝¹ : Trial vv;  this✝ : Trial (LL p)
  --> this : Trial (LL q)
  have V {g r} (hg:Trial g) (e:∀i,∀j<53,∫x,ga i j x*g x=(r:ℕ→ℕ→ℝ) i j):∫x,vv x*g x=∑i∈range 2,∑j∈range 53,vw i j*r i j:=by
    rw [ve];/-> ⊢ ∫ (x : Space), (fun x => ∑ c ∈ range 2, ∑ i ∈ range 53, vw c i * ga c i x) x * g x = … -/ exact ii hg (tg h) e
  have A:∫x,LL p x*LL q x=mLL p q:=by
    refine ii (tl b) (fun k t _=>tbt a k t) fun k t _=>?_
    --> k t : ℕ;  x✝ : t < 3
    --> ⊢ ∫ (x : Space), bt p k t x * LL q x = ∑ l ∈ range 3, ∑ s ∈ range 3, lc q l s * ∏ j ∈ range 3, qm_overlap (ex q) (ax (cz q) j) (am q l s j) (ex p) (ax (cz p) j) (am p k t j)
    simp only [mul_comm (bt p k t _)]
    --> ⊢ ∫ (x : Space), LL q x * bt p k t x = …
    refine ii (tbt a k t) (fun k t _=>tbt b k t) fun l s _=>?_
    --> l s : ℕ;  x✝ : s < 3  ⊢ ∫ (x : Space), bt q l s x * bt p k t x = …
    unfold bt;rw [gto_overlap (add_pos b a),prod_range];/-> ⊢ ∏ k_1, qm_overlap (ex q) ((pt (cz q)).ofLp k_1) (am q l s ↑k_1) (ex p) ((pt (cz p)).ofLp k_1) (am p k t ↑k_1) = ∏ i, qm_overlap (ex q) (ax (cz q) ↑i) (am q l s ↑i) (ex p) (ax (cz p) ↑i) (am p k t ↑i) -/ rfl
  have B {p q} (a:0<ex p) (b:0<ex q):∫x,LL p x*(vv x*bb q x)=mLV p q:=by
    have:=tb b
    --> this : Trial (bb q)
    refine ii (by fun_prop) (fun k t _=>tbt a k t) fun k t _=>?_
    --> k t : ℕ;  x✝ : t < 3
    --> ⊢ ∫ (x : Space), bt p k t x * (vv x * bb q x) = ∑ c ∈ range 2, ∑ i ∈ range 53, vw c i * ∏ j ∈ range 3, qm_triple (ex p) (ax (cz p) j) (am p k t j) (ex q) (ax (cz q) j) (an q j) (ge i) (ax (zz c) j) 0
    simp only [mul_left_comm (bt p k t _)]
    --> ⊢ ∫ (x : Space), vv x * (bt p k t x * bb q x) = …
    have:=tbt a k t
    --> this : Trial (bt p k t)
    refine V (by fun_prop) fun c i hi=>?_
    --> c i : ℕ;  hi : i < 53  ⊢ ∫ (x : Space), ga c i x * (bt p k t x * bb q x) = …
    unfold ga bt bb;rw [gto_triple (add_pos (add_pos a b) (h.1 i hi).1),prod_range];/-> ⊢ ∏ k_1, qm_triple (ex p) ((pt (cz p)).ofLp k_1) (am p k t ↑k_1) (ex q) ((pt (cz q)).ofLp k_1) (an q ↑k_1) (ge i) ((pt (zz c)).ofLp k_1) (0 k_1) = ∏ i_1, qm_triple (ex p) (ax (cz p) ↑i_1) (am p k t ↑i_1) (ex q) (ax (cz q) ↑i_1) (an q ↑i_1) (ge i) (ax (zz c) ↑i_1) 0 -/ rfl
  have C:∫x,vv x*(vv x*(bb p x*bb q x))=mVV p q:=by
    refine V (by fun_prop) fun c i hi=>?_
    --> c i : ℕ;  hi : i < 53
    --> ⊢ ∫ (x : Space), ga c i x * (vv x * (bb p x * bb q x)) = ∑ d ∈ range 2, ∑ l ∈ range 53, vw d l * (rexp (-(ge i * ge l / (ge i + ge l)) * (zz c - zz d) ^ 2) * ∏ j ∈ range 3, qm_triple (ex p) (ax (cz p) j) (an p j) (ex q) (ax (cz q) j) (an q j) (ge i + ge l) (ax ((ge i * zz c + ge l * zz d) / (ge i + ge l)) j) 0)
    simp only [mul_left_comm (ga c i _) (vv _)]
    --> ⊢ ∫ (x : Space), vv x * (ga c i x * (bb p x * bb q x)) = …
    have:=tg h c i hi
    --> this : Trial (ga c i)
    refine V (by fun_prop) fun d l hl=>?_
    --> d l : ℕ;  hl : l < 53  ⊢ ∫ (x : Space), ga d l x * (ga c i x * (bb p x * bb q x)) = … * …
    have z:=add_pos (h.1 i hi).1 (h.1 l hl).1
    --> z : 0 < ge i + ge l
    simp only [←mul_assoc (ga d l _)]
    --> ⊢ ∫ (x : Space), ga d l x * ga c i x * (bb p x * bb q x) = …
    simp only [ga,gm z,mul_assoc (exp _),bb]
    --> ⊢ ∫ (x : Space), … * (gto (ge i + ge l) (pt …) 0 x * (gto (ex p) (pt (cz p)) (fun k => an p ↑k) x * gto (ex q) (pt (cz q)) (fun k => an q ↑k) x)) = rexp (-(ge i * ge l / (ge i + ge l)) * (zz c - zz d) ^ 2) * ∏ j ∈ range 3, qm_triple (ex p) (ax (cz p) j) (an p j) (ex q) (ax (cz q) j) (an q j) (ge i + ge l) (ax ((ge i * zz c + ge l * zz d) / (ge i + ge l)) j) 0
    rw [integral_const_mul,gto_triple (add_pos (add_pos a b) z),prod_range];/-> ⊢ … * ∏ k, qm_triple (ex p) ((pt (cz p)).ofLp k) (an p ↑k) (ex q) ((pt (cz q)).ofLp k) (an q ↑k) (ge i + ge l) (….ofLp k) (0 k) = … * ∏ i_1, qm_triple (ex p) (ax (cz p) ↑i_1) (an p ↑i_1) (ex q) (ax (cz q) ↑i_1) (an q ↑i_1) (ge i + ge l) (ax … ↑i_1) 0 -/ rfl
  rw [←A,←B a b,←B b a,←C,←integral_add,←integral_add,←integral_add]
  --> ⊢ ∫ (x : Space), ch p x * ch q x = ∫ (a : Space), LL p a * LL q a + LL p a * (vv a * bb q a) + LL q a * (vv a * bb p a) + vv a * (vv a * (bb p a * bb q a))
  · congr 1;ext x;unfold ch;/-> x : Space  ⊢ (LL p x + vv x * bb p x) * (LL q x + vv x * bb q x) = LL p x * LL q x + LL p x * (vv x * bb q x) + LL q x * (vv x * bb p x) + vv x * (vv x * (bb p x * bb q x)) -/ ring
  --> ⊢ Integrable (fun a => LL p a * LL q a + LL p a * (vv a * bb q a) + LL q a * (vv a * bb p a)) volume
  all_goals fun_prop
lemma se (h:A.Facts) (a:0<ex p) {f} (hf:Trial f):form₁ vv (bb p) f- -18.83*(∫x,bb p x*f x)=∫x,ch p x*f x:=by
  have:=tb a;have:=tv h;have:=tl a
  --> this✝¹ : Trial (bb p);  this✝ : Trial vv;  this : Trial (LL p)
  have G:form₁ vv (bb p) f=∫x,(-lap (bb p) x/2+vv x*bb p x)*f x:=by
    exact green₁ [] (by fun_prop) (tb a) hf (by unfold bb;fun_prop (disch:=assumption)) (fun x _=>ContDiff.contDiffAt (by unfold bb;fun_prop)) (fun _ _=>rfl)
  have E (x):-lap (bb p) x/2=LL p x+ -18.83*bb p x:=by
    have u (k:Fin 3) (n:ℕ):Function.update (fun j:Fin 3=>an p j) k n=fun j:Fin 3=>if (j:ℕ)=k then n else an p j:=by
      ext j;/-> j : Fin 3  ⊢ Function.update (fun j => an p ↑j) k n j = if ↑j = ↑k then n else an p ↑j -/ simp [Function.update_apply,Fin.val_inj]
    simp only [bb,lap_gto,u]
    --> ⊢ (-∑ x_1, (↑(an p ↑x_1) * (↑(an p ↑x_1) - 1) * gto (ex p) (pt (cz p)) (fun j => if ↑j = ↑x_1 then an p ↑x_1 - 2 else an p ↑j) x - 2 * ex p * (2 * ↑(an p ↑x_1) + 1) * gto (ex p) (pt (cz p)) (fun k => an p ↑k) x + 4 * ex p ^ 2 * gto (ex p) (pt (cz p)) (fun j => if ↑j = ↑x_1 then an p ↑x_1 + 2 else an p ↑j) x)) / 2 = LL p x + -18.83 * gto (ex p) (pt (cz p)) (fun k => an p ↑k) x
    simp [LL,sum_range_succ,Fin.sum_univ_three,lc,bt,am];ring
  rw [G];simp only [E]
  --> ⊢ (∫ (x : Space), (LL p x + -18.83 * bb p x + vv x * bb p x) * f x) - … = ∫ (x : Space), ch p x * f x
  rw [←integral_const_mul,←integral_sub (by fun_prop) (by fun_prop)]
  --> ⊢ ∫ (a : Space), (LL p a + -18.83 * bb p a + vv a * bb p a) * f a - -18.83 * (bb p a * f a) = ∫ (x : Space), ch p x * f x
  congr 1;ext x;unfold ch;/-> x : Space  ⊢ (LL p x + -18.83 * bb p x + vv x * bb p x) * f x - -18.83 * (bb p x * f x) = (LL p x + vv x * bb p x) * f x -/ ring
end
lemma s2 {n:ℕ} {f g:ℕ→ℕ→ℝ} (h:∀p<n,∀q<n,f p q=g p q):∑p∈range n,∑q∈range n,f p q=∑p∈range n,∑q∈range n,g p q:=
  sum_congr rfl fun p a=>sum_congr rfl fun q b=>h p (mem_range.1 a) q (mem_range.1 b)
lemma oneb (e:I.Facts) (h:A.Facts) (b:B.Facts):∃g:ℕ→Space→ℝ,(∀i,Trial (g i)) ∧ (∑i∈range 6,∫x,g i x^2)=tra ∧ ∀f,Trial f→ -18.83*(∫x,f x^2)-∑i∈range 6,(∫x,g i x*f x)^2 ≤ form₁ vv f f:=by
  have P {p} (a:p<70):0<ex p:=e.1 p (by omega)
  have:=tv h
  --> this : Trial vv
  have w:Weight vv:=by fun_prop
  have T (p) (a:p<70):Trial (ch p):=by have:=tb (P a);have:=tl (P a);unfold ch;/-> this✝ : Trial (bb p);  this : Trial (LL p)  ⊢ Trial fun x => LL p x + vv x * bb p x -/ fun_prop
  have R (p) (a:p∈range 70):=tb (P (mem_range.1 a))
  --> R : ∀ p ∈ range 70, Trial (bb p)
  have M {f g:Space→ℝ} (a:Trial f) (b:Trial g):Integrable fun x=>f x*g x:=by fun_prop
  refine ⟨fun i x=>∑p∈range 70,uu i p*ch p x,fun i=>tc _ T,sum_congr rfl fun i _=>?_,fun f hf=>?_⟩
  --> i : ℕ;  x✝ : i ∈ range 6
  --> ⊢ ∫ (x : Space), (fun i x => ∑ p ∈ range 70, uu i p * ch p x) i x ^ 2 = GG i i
  · simp only [sq]
    --> ⊢ ∫ (x : Space), (∑ p ∈ range 70, uu i p * ch p x) * ∑ p ∈ range 70, uu i p * ch p x = GG i i
    rw [integral_sum_mul_sum _ _ _ _ fun p a q b=>M (T p (mem_range.1 a)) (T q (mem_range.1 b))]
    --> ⊢ ∑ i_1 ∈ range 70, ∑ j ∈ range 70, (uu i i_1 * ∫ (x : Space), ch i_1 x * ch j x) * uu i j = GG i i
    exact s2 fun p a q b=>by rw [ec h (P a) (P b)]
  --> f : Space → ℝ;  hf : Trial f
  --> ⊢ (-18.83 * ∫ (x : Space), f x ^ 2) - ∑ i ∈ range 6, (∫ (x : Space), (fun i x => ∑ p ∈ range 70, uu i p * ch p x) i x * f x) ^ 2 ≤ form₁ vv f f
  let u:=fun i x=>∑p∈range 70,uu i p*bb p x
  have S (i j):∫x,u i x*u j x=SS i j:=(integral_sum_mul_sum _ _ _ _ fun p a q b=>M (R p a) (R q b)).trans (s2 fun p a q b=>by rw [eov (P a) (P b)])
  have H (i j):form₁ vv (u i) (u j)=HH i j:=(form₁_sum_sum w _ _ _ _ R R).trans (s2 fun p a q b=>by rw [ev h (P a) (P b)])
  have L:=((isL2Form_form₁ w).shift (-18.83)).finite_rank_le (u:=u) (d:=fun _=>1) (show IndexLE _ _ 6 by simp only [←sq];exact few h w) (fun i _=>tc _ fun p a=>tb (P a)) (by simp) (by simp only [S,H,neg_sub];simpa using b.2.2.1) f hf
  --> L : 0 ≤ (form₁ vv f f - -18.83 * ∫ (x : Space), f x * f x) + ∑ i ∈ range 6, (form₁ vv (u i) f - -18.83 * ∫ (x : Space), u i x * f x) ^ 2 / 1
  have J {g:ℕ→Space→ℝ} (t:∀p∈range 70,Trial (g p)) (i):∫x,(∑p∈range 70,uu i p*g p x)*f x=∑p∈range 70,uu i p*∫x,g p x*f x:=by
    simp only [sum_mul,mul_assoc]
    --> ⊢ ∫ (x : Space), ∑ x_1 ∈ range 70, uu i x_1 * (g x_1 x * f x) = …
    rw [integral_finset_sum _ fun p a=>(M (t p a) hf).const_mul _];/-> ⊢ ∑ i_1 ∈ range 70, ∫ (a : Space), uu i i_1 * (g i_1 a * f a) = … -/ simp only [integral_const_mul]
  have E (i):form₁ vv (u i) f- -18.83*(∫x,u i x*f x)=∫x,(∑p∈range 70,uu i p*ch p x)*f x:=by
    simp only [u]
    --> ⊢ form₁ vv (fun x => ∑ p ∈ range 70, uu i p * bb p x) f - -18.83 * ∫ (x : Space), (∑ p ∈ range 70, uu i p * bb p x) * f x = …
    rw [form₁_sum w _ _ R hf,J R,J fun p a=>T p (mem_range.1 a),mul_sum,←sum_sub_distrib]
    --> ⊢ ∑ x ∈ range 70, (uu i x * form₁ vv (bb x) f - -18.83 * (uu i x * ∫ (x_1 : Space), bb x x_1 * f x_1)) = ∑ p ∈ range 70, uu i p * ∫ (x : Space), ch p x * f x
    exact sum_congr rfl fun p a=>by rw [←se h (P (mem_range.1 a)) hf];/-> p : ℕ;  a : p ∈ range 70  ⊢ uu i p * form₁ vv (bb p) f - -18.83 * (uu i p * ∫ (x : Space), bb p x * f x) = uu i p * (form₁ vv (bb p) f - -18.83 * ∫ (x : Space), bb p x * f x) -/ ring
  simp only [E,div_one,←sq] at L
  --> L : 0 ≤ (form₁ vv f f - -18.83 * ∫ (x : Space), f x ^ 2) + ∑ x ∈ range 6, (∫ (x_1 : Space), (∑ p ∈ range 70, uu x p * ch p x_1) * f x_1) ^ 2
  linarith
lemma upp (e:I.Facts) (b:B.Facts):(molecule 23 12 nuclei).groundEnergy ≤ nuclearRepulsion nuclei+ehf:=by
  have P {p} (a:p<51):0<ex (70+p):=e.1 _ (by omega)
  have T (p) (a:p<51):=tb (P a)
  --> T : ∀ p < 51, Trial (bb (70 + p))
  have A:Orbitals 12 (combine 51 (fun p=>bb (70+p)) Ua):=orbitals_of_gramSchmidt T _ Ca Wa (fun p a q b=>eov (P a) (P b)) (fun j _ i _=>by rw [Wa] <;> simp only [sum_range]) (fun i p=>by rw [Ua] <;> simp only [sum_range]) b.1
  have B:Orbitals 11 (combine 51 (fun p=>bb (70+p)) Ub):=orbitals_of_gramSchmidt T _ Cb Wb (fun p a q b=>eov (P a) (P b)) (fun j _ i _=>by rw [Wb] <;> simp only [sum_range]) (fun i p=>by rw [Ub] <;> simp only [sum_range]) b.2.1
  obtain ⟨t,p,n⟩:=occupy_spec (N:=23) A B rfl
  --> t : Trial (occupy 23 12 (combine 51 (fun p => bb (70 + p)) Ua) (combine 51 (fun p => bb (70 + p)) Ub))
  --> p : Pauli 12 (occupy 23 12 (combine 51 (fun p => bb (70 + p)) Ua) (combine 51 (fun p => bb (70 + p)) Ub))
  --> n : ∫ (x : Config 23), occupy 23 12 (combine 51 (fun p => bb (70 + p)) Ua) (combine 51 (fun p => bb (70 + p)) Ub) x ^ 2 = 1
  refine (regular_molecule _ _ _).groundEnergy_le ((smoothable_pauli 12).admits t p) (by rw [n];simp) (le_of_eq ?_)
  --> ⊢ (molecule 23 12 nuclei).energy (occupy 23 12 (combine 51 (fun p => bb (70 + p)) Ua) (combine 51 (fun p => bb (70 + p)) Ub)) = (nuclearRepulsion nuclei + ehf) * ∫ (x : Config 23), occupy 23 12 (combine 51 (fun p => bb (70 + p)) Ua) (combine 51 (fun p => bb (70 + p)) Ub) x ^ 2
  rw [n,mul_one,←form_self,(elements_molecule 23 12 nuclei).density (P:=Pa) (Q:=Pb) T A B rfl (fun _ _=>rfl) (fun _ _=>rfl),add_assoc,add_right_inj]
  --> ⊢ ∑ p ∈ range 51, ∑ q ∈ range 51, (Pa p q + Pb p q) * form₁ (fun y => -(List.map (fun n => n.1 / ‖y - n.2‖) nuclei).sum) (bb (70 + p)) (bb (70 + q)) + (∑ p ∈ range 51, ∑ q ∈ range 51, ∑ r ∈ range 51, ∑ s ∈ range 51, ((Pa p q + Pb p q) * (Pa r s + Pb r s) - Pa p s * Pa q r - Pb p s * Pb q r) * ∫ (y : Space) (z : Space), (bb (70 + p) * bb (70 + q)) y * (bb (70 + r) * bb (70 + s)) z / ‖y - z‖) / 2 = ehf
  refine congrArg₂ (fun a b:ℝ=>a+b/2) (s2 fun p a q b=>congrArg _ (en (P a) (P b))) (s2 fun p a q b=>s2 fun r c s d=>congrArg _ ?_)
  --> p : ℕ;  a : p < 51;  q : ℕ;  b : q < 51;  r : ℕ;  c : r < 51;  s : ℕ;  d : s < 51
  --> ⊢ … = er (70 + p) (70 + q) (70 + r) (70 + s)
  refine (gto_repulsion (add_pos (P a) (P b)) (add_pos (P c) (P d))).trans ?_
  simp only [hermiteCoulomb_eq];rfl
end
end

-- Module Main
def Main.Facts : Prop :=
  (((((Numerics.«ehf») + ((0.9998 : ℝ) * (((23 : ℝ) * (18.83 : ℝ)) + ((2 : ℝ) * Numerics.«tra»)))) + (0.107 : ℝ))) < (330.617923 : ℝ)) ∧
  True
theorem Facts.I (h : _root_.Facts) : I.Facts :=
  ⟨h.1, trivial⟩
theorem Facts.A (h : _root_.Facts) : A.Facts :=
  ⟨h.2.1, h.2.2.1, h.2.2.2.1, h.2.2.2.2.1, h.2.2.2.2.2.1, trivial⟩
theorem Facts.B (h : _root_.Facts) : B.Facts :=
  ⟨h.2.2.2.2.2.2.1, h.2.2.2.2.2.2.2.1, h.2.2.2.2.2.2.2.2.1, trivial⟩
theorem Facts.Main (h : _root_.Facts) : Main.Facts :=
  ⟨h.2.2.2.2.2.2.2.2.2.1, trivial⟩
section
open QM Numerics Finset
lemma cmpv (h:A.Facts) {f:Space→ℝ} (hf:Test f):0.9998*form₁ vv f f-0.0046*(∫x,f x^2) ≤ form₁ vn f f:=by
  have:=tv h
  --> this : Trial vv
  have w:=wn
  --> w : Weight vn
  rw [form₁_self wn hf.trial,form₁_self (by fun_prop) hf.trial]
  --> ⊢ 0.9998 * ((∫ (x : Space), gradSq f x) / 2 + ∫ (x : Space), vv x * f x ^ 2) - 46e-4 * ∫ (x : Space), f x ^ 2 ≤ (∫ (x : Space), gradSq f x) / 2 + ∫ (x : Space), vn x * f x ^ 2
  have K:∫x,0.9998*(vv x*f x^2) ≤ ∫x,(vn x*f x^2+0.0046*f x^2+0.000015*(1/‖x-pt (-0.987)‖^2*f x^2)+0.000008*(1/‖x-pt 1.851‖^2*f x^2)):=by
    apply integral_mono_ae (by fun_prop) (by fun_prop)
    --> ⊢ (fun x => 0.9998 * (vv x * f x ^ 2)) ≤ᵐ[volume] fun x => …
    filter_upwards [away (pt (-0.987)),away (pt 1.851)] with x p q
    --> x : Space;  p : 0 < ‖x - pt (-0.987)‖;  q : 0 < ‖x - pt 1.851‖  ⊢ 0.9998 * (vv x * f x ^ 2) ≤ …
    have a:=mul_le_mul_of_nonneg_right (gb h p).1 (sq_nonneg (f x))
    --> a : 1 / ‖x - pt (-0.987)‖ * f x ^ 2 ≤ (0.9998 * gg ‖x - pt (-0.987)‖ + 2e-4 + 1e-6 / ‖x - pt (-0.987)‖ ^ 2) * f x ^ 2
    have b:=mul_le_mul_of_nonneg_right (gb h q).1 (sq_nonneg (f x))
    --> b : 1 / ‖x - pt 1.851‖ * f x ^ 2 ≤ (0.9998 * gg ‖x - pt 1.851‖ + 2e-4 + 1e-6 / ‖x - pt 1.851‖ ^ 2) * f x ^ 2
    simp only [vne,vv,div_eq_mul_inv] at a b ⊢
    --> a : 1 * ‖x - pt (-0.987)‖⁻¹ * f x ^ 2 ≤ (… + 1e-6 * (‖x - pt (-0.987)‖ ^ 2)⁻¹) * f x ^ 2
    --> b : 1 * ‖x - pt 1.851‖⁻¹ * f x ^ 2 ≤ (0.9998 * gg ‖x - pt 1.851‖ + 2e-4 + 1e-6 * (‖x - pt 1.851‖ ^ 2)⁻¹) * f x ^ 2
    --> ⊢ 0.9998 * ((-15 * gg ‖x - pt (-0.987)‖ - 8 * gg ‖x - pt 1.851‖) * f x ^ 2) ≤ -(15 * (1 * ‖x - pt (-0.987)‖⁻¹) + 8 * (1 * ‖x - pt 1.851‖⁻¹)) * f x ^ 2 + 46e-4 * f x ^ 2 + 15e-6 * (1 * (‖x - pt (-0.987)‖ ^ 2)⁻¹ * f x ^ 2) + 8e-6 * (1 * (‖x - pt 1.851‖ ^ 2)⁻¹ * f x ^ 2)
    linarith
  rw [integral_add (by fun_prop) (by fun_prop),integral_add (by fun_prop) (by fun_prop),integral_add (by fun_prop) (by fun_prop)] at K
  --> K : … ≤ (((∫ (a : Space), vn a * f a ^ 2) + ∫ (a : Space), 46e-4 * f a ^ 2) + ∫ (a : Space), 15e-6 * (1 / ‖a - pt (-0.987)‖ ^ 2 * f a ^ 2)) + ∫ (a : Space), 8e-6 * (1 / ‖a - pt 1.851‖ ^ 2 * f a ^ 2)
  simp only [integral_const_mul] at K
  --> K : 0.9998 * ∫ (a : Space), vv a * f a ^ 2 ≤ (((∫ (a : Space), vn a * f a ^ 2) + 46e-4 * ∫ (a : Space), f a ^ 2) + 15e-6 * ∫ (a : Space), 1 / ‖a - pt (-0.987)‖ ^ 2 * f a ^ 2) + 8e-6 * ∫ (a : Space), 1 / ‖a - pt 1.851‖ ^ 2 * f a ^ 2
  have:0 ≤ ∫x,gradSq f x:=integral_nonneg fun x=>by unfold gradSq;/-> x : Space  ⊢ 0 x ≤ ∑ k, pd (unit k) f x ^ 2 -/ positivity
  linarith [hardy hf (pt (-0.987)),hardy hf (pt 1.851)]
lemma fin (e:I.Facts) (h:A.Facts) (b:B.Facts):quantity∈Set.Icc 0 (ehf+0.9998*(23*18.83+2*tra)+0.107):=by
  apply (regular_molecule _ _ _).groundValue_mem
  --> ⊢ ∀ᶠ (ψ : Config 23 → ℝ) in nearGround (molecule 23 12 nuclei), mean (pairSum fun r => 1 / r) ψ ∈ …
  filter_upwards [nearGround_state ((upp e b).trans_lt (lt_add_of_pos_right _ (show (0:ℝ)<0.001 by norm_num)))] with ψ ⟨⟨s,c,p,n⟩,E⟩
  --> ψ : Config 23 → ℝ;  s : ContDiff ℝ (↑⊤) ψ;  c : HasCompactSupport ψ
  --> p : (molecule 23 12 nuclei).Allowed ψ;  n : ∫ (x : Fin 23 → Space), ψ x ^ 2 = 1
  --> E : (molecule 23 12 nuclei).energy ψ < nuclearRepulsion nuclei + ehf + 1e-3
  refine ⟨integral_nonneg fun x=>by unfold pairSum;positivity,?_⟩
  --> ⊢ mean (pairSum fun r => 1 / r) ψ ≤ ehf + 0.9998 * (23 * 18.83 + 2 * tra) + 0.107
  have t:Test ψ:=⟨s,c⟩
  obtain ⟨g,tg,tr,L⟩:=oneb e h b
  --> g : ℕ → Space → ℝ;  tg : ∀ (i : ℕ), Trial (g i);  tr : ∑ i ∈ range 6, ∫ (x : Space), g i x ^ 2 = tra
  --> L : ∀ (f : Space → ℝ), Trial f → (-18.83 * ∫ (x : Space), f x ^ 2) - ∑ i ∈ range 6, (∫ (x : Space), g i x * f x) ^ 2 ≤ form₁ vv f f
  have F (s):=filling_squares (up:=12) (t:=range 6) (w:=fun _=>0.9998) (f:=g) (e:= -18.83*0.9998-0.0046) s (by norm_num) p t wn (fun i _=>(tg i).rapid) (by intros;norm_num) fun u hu=>by
    --> s : ℕ;  u : Space → ℝ;  hu : Test u
    --> ⊢ (-18.83 * 0.9998 - 46e-4) * ∫ (y : Space), u y ^ 2 ≤ form₁ vn u u + ∑ a ∈ range 6, 0.9998 * (∫ (y : Space), g a y * u y) ^ 2
    rw [←mul_sum];/-> ⊢ … ≤ form₁ vn u u + 0.9998 * ∑ i ∈ range 6, (∫ (y : Space), g i y * u y) ^ 2 -/ linarith [L u hu.trial,cmpv h hu]
  --> F : ∀ (s : ℕ), (↑(spinCount 23 12 s) * (-18.83 * 0.9998 - 46e-4) - ∑ a ∈ range 6, 0.9998 * ∫ (y : Space), g a y ^ 2) * ∫ (x : Config 23), ψ x ^ 2 ≤ ∑ i with spin 12 i = s, ((∫ (x : Config 23), gradSqOf i ψ x) / 2 + ∫ (x : Config 23), vn (x i) * ψ x ^ 2)
  have G:=add_spins (F 0) (F 1)
  --> G : ((↑(spinCount 23 12 0) * (-18.83 * 0.9998 - 46e-4) - ∑ a ∈ range 6, 0.9998 * ∫ (y : Space), g a y ^ 2) * ∫ (x : Config 23), ψ x ^ 2) + (↑(spinCount 23 12 1) * (-18.83 * 0.9998 - 46e-4) - ∑ a ∈ range 6, 0.9998 * ∫ (y : Space), g a y ^ 2) * ∫ (x : Config 23), ψ x ^ 2 ≤ ∑ i, ((∫ (x : Config 23), gradSqOf i ψ x) / 2 + ∫ (x : Config 23), vn (x i) * ψ x ^ 2)
  rw [←mul_sum,tr,n,show spinCount 23 12 0=12 by decide,show spinCount 23 12 1=11 by decide] at G
  --> G : (↑12 * (-18.83 * 0.9998 - 46e-4) - 0.9998 * tra) * 1 + (↑11 * (-18.83 * 0.9998 - 46e-4) - 0.9998 * tra) * 1 ≤ …
  have i (i:Fin 23):Integrable fun x=>gradSqOf i ψ x/2:=by unfold gradSqOf;/-> ⊢ Integrable (fun x => (∑ k, pd (unitOf i k) ψ x ^ 2) / 2) volume -/ fun_prop
  have j (i:Fin 23):Integrable fun x:Config 23=>vn (x i)*ψ x^2:=by simp only [vne];/-> ⊢ Integrable (fun x => -(15 * (1 / ‖x i - pt (-0.987)‖) + 8 * (1 / ‖x i - pt 1.851‖)) * ψ x ^ 2) volume -/ fun_prop
  have k:Integrable fun x=>pairSum (fun r=>1/r) x*ψ x^2:=by unfold pairSum;/-> ⊢ Integrable (fun x => (∑ i, ∑ j < i, (fun r => 1 / r) ‖x i - x j‖) * ψ x ^ 2) volume -/ fun_prop
  have l:Integrable fun x=>nuclearRepulsion nuclei*ψ x^2:=by fun_prop
  have m:=integrable_finset_sum univ fun a _=>(i a).fun_add (j a)
  --> m : Integrable (fun a => ∑ i, (gradSqOf i ψ a / 2 + vn (a i) * ψ a ^ 2)) volume
  have Q:(molecule 23 12 nuclei).energy ψ=∫x,((∑i,(gradSqOf i ψ x/2+vn (x i)*ψ x^2))+pairSum (fun r=>1/r) x*ψ x^2+nuclearRepulsion nuclei*ψ x^2):=by
    unfold Particles.energy;congr 1;ext x
    --> x : Fin 23 → Space
    --> ⊢ kinetic (molecule 23 12 nuclei).mass ψ x + (molecule 23 12 nuclei).potential x * ψ x ^ 2 = …
    simp only [kinetic_eq,molecule,coulomb,pairSum,vn,sum_add_distrib,sum_sub_distrib,←sum_mul,sum_neg_distrib,mul_one];/-> ⊢ ∑ x_1, gradSqOf x_1 ψ x / 2 + (∑ x_1, ∑ j < x_1, 1 / ‖x x_1 - x j‖ - ∑ x_1, (List.map (fun n => n.1 / ‖x x_1 - n.2‖) nuclei).sum + nuclearRepulsion nuclei) * ψ x ^ 2 = ∑ x_1, gradSqOf x_1 ψ x / 2 + (-∑ x_1, (List.map (fun n => n.1 / ‖x x_1 - n.2‖) nuclei).sum) * ψ x ^ 2 + (∑ x_1, ∑ j < x_1, 1 / ‖x x_1 - x j‖) * ψ x ^ 2 + nuclearRepulsion nuclei * ψ x ^ 2 -/ ring
  rw [Q,integral_add (m.fun_add k) l,integral_add m k,integral_finset_sum _ fun a _=>(i a).fun_add (j a),integral_const_mul,n] at E
  --> E : ((∑ i, ∫ (a : Config 23), gradSqOf i ψ a / 2 + vn (a i) * ψ a ^ 2) + ∫ (a : Config 23), pairSum (fun r => 1 / r) a * ψ a ^ 2) + nuclearRepulsion nuclei * 1 < …
  simp only [integral_add (i _) (j _),integral_div] at E
  --> E : (∑ x, ((∫ (a : Config 23), gradSqOf x ψ a) / 2 + ∫ (a : Config 23), vn (a x) * ψ a ^ 2) + …) + nuclearRepulsion nuclei * 1 < …
  unfold mean;push_cast at G;/-> G : (12 * (-18.83 * 0.9998 - 46e-4) - 0.9998 * tra) * 1 + (11 * (-18.83 * 0.9998 - 46e-4) - 0.9998 * tra) * 1 ≤ …  ⊢ ∫ (x : Fin 23 → Space), pairSum (fun r => 1 / r) x * ψ x ^ 2 ≤ ehf + 0.9998 * (23 * 18.83 + 2 * tra) + 0.107 -/ linarith
theorem main : Facts → Claim (0) ∧ ¬Claim (330.617923) := fun h=>by
  --> ⊢ Claim 0 ∧ ¬Claim 330.617923
  have a:=fin h.I h.A h.B
  --> a : quantity ∈ Set.Icc 0 (ehf + 0.9998 * (23 * 18.83 + 2 * tra) + 0.107)
  exact ⟨a.1,not_le.2 (a.2.trans_lt h.Main.1)⟩
end
```
